# PO: electron repulsion: bounds proved in Lean

## Problem

I want rigorous lower and upper bounds on the electrons' repulsion energy in the ground state of PO with its nuclei 2.838 bohr apart. That is the mean of 1/rᵢⱼ summed over the pairs of electrons, in hartree. The Hamiltonian is the nonrelativistic Coulomb one, with fixed point nuclei, whose positions the Lean file below gives in bohr. If the lowest level is degenerate, I want the least value over its real wave functions.

## Result

The exact value is between 0 and 337.7053.

## The claim in Lean 4

```lean
import Mathlib

open MeasureTheory

abbrev Space := EuclideanSpace ℝ (Fin 3)

/-- `N` quantum particles: their masses, their potential energy, and a condition on their wave function. -/
structure Particles (N : ℕ) where
  mass : Fin N → ℝ
  potential : (Fin N → Space) → ℝ
  Allowed : ((Fin N → Space) → ℝ) → Prop

def Particles.IsState {N : ℕ} (S : Particles N) (ψ : (Fin N → Space) → ℝ) : Prop :=
  ContDiff ℝ (⊤ : ℕ∞) ψ ∧ HasCompactSupport ψ ∧ S.Allowed ψ ∧ ∫ x, ψ x ^ 2 = 1

noncomputable def kinetic {N : ℕ} (mass : Fin N → ℝ) (ψ : (Fin N → Space) → ℝ)
    (x : Fin N → Space) : ℝ :=
  ∑ i, ∑ k, fderiv ℝ ψ x (Pi.single i (EuclideanSpace.single k 1)) ^ 2 / (2 * mass i)

noncomputable def Particles.energy {N : ℕ} (S : Particles N) (ψ : (Fin N → Space) → ℝ) : ℝ :=
  ∫ x, (kinetic S.mass ψ x + S.potential x * ψ x ^ 2)

noncomputable def Particles.groundEnergy {N : ℕ} (S : Particles N) : ℝ :=
  sInf (S.energy '' {ψ | S.IsState ψ})

/-- The Pauli principle for electrons, of which the first `up` have spin up and the rest spin down. -/
def Pauli {N : ℕ} (up : ℕ) (ψ : (Fin N → Space) → ℝ) : Prop :=
  ∀ i j : Fin N, i ≠ j → (i.val < up ↔ j.val < up) → ∀ x, ψ (x ∘ Equiv.swap i j) = -ψ x

/-- The Coulomb energy of electrons at `x`, among nuclei given as (charge, position). -/
noncomputable def coulomb {N : ℕ} (nuclei : List (ℝ × Space)) (x : Fin N → Space) : ℝ :=
  ∑ i, ((∑ j ∈ Finset.Iio i, 1 / ‖x i - x j‖) - (nuclei.map fun n => n.1 / ‖x i - n.2‖).sum)

/-- The Coulomb repulsion of the nuclei, with each pair counted once. -/
noncomputable def nuclearRepulsion : List (ℝ × Space) → ℝ
  | [] => 0
  | n :: rest => (rest.map fun m => n.1 * m.1 / ‖n.2 - m.2‖).sum + nuclearRepulsion rest

/-- `N` electrons, `up` of them with spin up, among fixed nuclei. -/
noncomputable def molecule (N up : ℕ) (nuclei : List (ℝ × Space)) : Particles N where
  mass _ := 1
  potential x := coulomb nuclei x + nuclearRepulsion nuclei
  Allowed := Pauli up

/-- The same particles, with a further condition on their wave function. -/
def Particles.restrict {N : ℕ} (S : Particles N) (P : ((Fin N → Space) → ℝ) → Prop) : Particles N :=
  { S with Allowed := fun ψ => S.Allowed ψ ∧ P ψ }

/-- The same particles, with `V` added to their potential energy. -/
def Particles.perturb {N : ℕ} (S : Particles N) (V : (Fin N → Space) → ℝ) : Particles N :=
  { S with potential := fun x => S.potential x + V x }

/-- The energy levels, by the min-max principle. They are counted from 0, with multiplicity. -/
noncomputable def Particles.level {N : ℕ} (S : Particles N) (k : ℕ) : ℝ :=
  sInf {E | ∃ ψ : Fin (k + 1) → (Fin N → Space) → ℝ, ∀ c : Fin (k + 1) → ℝ, ∑ a, c a ^ 2 = 1 →
    S.IsState (∑ a, c a • ψ a) ∧ S.energy (∑ a, c a • ψ a) ≤ E}

noncomputable def mean {N : ℕ} (f ψ : (Fin N → Space) → ℝ) : ℝ :=
  ∫ x, f x * ψ x ^ 2

/-- The value of `A` in the ground state, or its least value if there are several: the lower limit of
`A ψ` as the energy of `ψ` tends to the lowest. -/
noncomputable def Particles.groundValue {N : ℕ} (S : Particles N) (A : ((Fin N → Space) → ℝ) → ℝ) : ℝ :=
  sSup {a | ∃ ε > 0, ∀ ψ, S.IsState ψ → S.energy ψ ≤ S.groundEnergy + ε → a ≤ A ψ}

/-- The sum of `g` of the distance over the pairs of electrons, with each pair counted once. -/
noncomputable def pairSum {N : ℕ} (g : ℝ → ℝ) (x : Fin N → Space) : ℝ :=
  ∑ i, ∑ j ∈ Finset.Iio i, g ‖x i - x j‖

noncomputable def nuclei : List (ℝ × Space) :=
  [(15, !₂[0, 0, -0.987]), (8, !₂[0, 0, 1.851])]

noncomputable def quantity : ℝ :=
  (molecule 23 12 nuclei).groundValue (mean (pairSum fun r => 1 / r))

def Claim (bound : ℝ) : Prop :=
  bound ≤ quantity
```

## Numerical facts

These assertions were checked in ball arithmetic. The proof assumes them, as the proposition `Facts` about exact real numbers, with their definitions in the namespace `Numerics`. A body of `...` stands for an array in the certificate.

```python
# Left out here: 64 repetitive lines, which define qm_gauss_derivative, qm_gauss_coefficient, qm_boys_down, qm_hermite_coulomb, qm_expansion, qm_product, qm_overlap, qm_slopes, qm_triple, ex, ce.

def an(i:Nat,k:Nat)->Nat: ...
def co(i:Nat,k:Nat)->Real: ...
nb=47
@table(nb,nb,3,3)
def EE(p:Nat,q:Nat,k:Nat,t:Nat)->Real:
    return qm_product(ex(p),ce(p,k),an(p,k),ex(q),ce(q,k),an(q,k),t)
@table(nb,nb,3)
def PC(p:Nat,q:Nat,k:Nat)->Real:
    return (ex(p)*ce(p,k)+ex(q)*ce(q,k))/(ex(p)+ex(q))
@table(nb,nb)
def SS(p:Nat,q:Nat)->Real:
    return prod(qm_overlap(ex(p),ce(p,j),an(p,j),ex(q),ce(q,j),an(q,j)) for j in range(3))
def VV(p:Nat,q:Nat,z:Real)->Real:
    return 2*pi/(ex(p)+ex(q))*sum(EE(p,q,0,t)*(sum(EE(p,q,1,u)*(sum(EE(p,q,2,v)*(qm_hermite_coulomb(ex(p)+ex(q),t,u,v,PC(p,q,0)-0,PC(p,q,1)-0,PC(p,q,2)-z)) for v in range(an(p,2)+an(q,2)+1))) for u in range(an(p,1)+an(q,1)+1))) for t in range(an(p,0)+an(q,0)+1))
def TT(p:Nat,q:Nat)->Real:
    return sum(prod(qm_slopes(ex(p),ce(p,j),an(p,j),ex(q),ce(q,j),an(q,j)) if j==k else qm_overlap(ex(p),ce(p,j),an(p,j),ex(q),ce(q,j),an(q,j)) for j in range(3))/2 for k in range(3))
def GG(p:Nat,q:Nat,r:Nat,s:Nat)->Real:
    a=ex(p)+ex(q)
    b=ex(r)+ex(s)
    return 2*pi**2*sqrt(pi/(a+b))/(a*b)*sum(EE(p,q,0,t)*(sum(EE(p,q,1,u)*(sum(EE(p,q,2,v)*(sum(EE(r,s,0,i)*(sum(EE(r,s,1,j)*(sum(EE(r,s,2,k)*((-1)**(i+j+k)*qm_hermite_coulomb(a*b/(a+b),t+i,u+j,v+k,PC(p,q,0)-PC(r,s,0),PC(p,q,1)-PC(r,s,1),PC(p,q,2)-PC(r,s,2))) for k in range(an(r,2)+an(s,2)+1))) for j in range(an(r,1)+an(s,1)+1))) for i in range(an(r,0)+an(s,0)+1))) for v in range(an(p,2)+an(q,2)+1))) for u in range(an(p,1)+an(q,1)+1))) for t in range(an(p,0)+an(q,0)+1))
@table(12,12)
def WW(i:Nat,j:Nat)->Real:
    return sum(co(j,p)*sum(SS(p,q)*co(i,q) for q in range(nb)) for p in range(nb))-sum(WW(k,j)*WW(k,i)/WW(k,k) for k in range(i))
@table(12,nb)
def UU(i:Nat,p:Nat)->Real:
    return (co(i,p)-sum(WW(k,i)/sqrt(WW(k,k))*UU(k,p) for k in range(i)))/sqrt(WW(i,i))
@table(13,nb,nb)
def DD(n:Nat,p:Nat,q:Nat)->Real:
    return sum(UU(i,p)*UU(i,q) for i in range(n))
assert all(0<ex(p) for p in range(nb))
assert all(0<WW(i,i) for i in range(12))
assert show(sum((DD(12,p,q)+DD(11,p,q))*(TT(p,q)+(-15*VV(p,q,-0.987)-8*VV(p,q,1.851))) for p in range(nb) for q in range(nb))+sum(((DD(12,p,q)+DD(11,p,q))*(DD(12,r,s)+DD(11,r,s))-DD(12,p,s)*DD(12,q,r)-DD(11,p,s)*DD(11,q,r))*GG(p,q,r,s) for p in range(nb) for q in range(nb) for r in range(nb) for s in range(nb))/2)<-457.607

def cg(k:Nat)->Real:
    return 0 if k==0 else pi/2-(-5.7538+4.8987+-2.1603+0.9546) if k==1 else -5.7538 if k==2 else 4.8987 if k==3 else -2.1603 if k==4 else 0.9546 if k==5 else 0
@table(2,6)
def cf(j:Nat,k:Nat)->Real:
    return cg(k) if j==0 else (real(k)+1)*cg(k+1)/2.1
def pol(j:Nat,s:Real)->Real:
    return sum(cf(j,k)*s**k for k in range(6))
def er(j:Nat,s:Real)->Real:
    return sum(abs(cf(j,k))*((s+0.0000005)**k-s**k) for k in range(6))
def cell(s:Real)->Real:
    return (abs(pol(1,s))+er(1,s))**2/2+(abs(sin(pol(0,s)))+er(0,s))**2*(8/(0.2545+2.1*s)+4.5)+(abs(cos(pol(0,s)))+er(0,s))**2*(15/(2.838-(0.2545+2.1*(s+0.0000005))))
assert all(cell(real(i)/2000000)<=5.8614+4.5 for i in range(2000001))
```

The certificate's arrays, by value or by size: ex: 47; ce: 47 × 3; an: 47 × 3; co: 12 × 47.

The calls to `show` printed:

```text
[-457.6122663536961239626373 +/- 2.57e-23]
```

## Proof

Comments that start with `-->` or `/->` are Lean's own output: what is new in the first goal and its hypotheses before the next tactic, apart from very long entries. In them, … is a subterm that hasn't changed since that goal or hypothesis was last shown.

```lean
-- Left out here: 1340 repetitive declarations (Config, unit, unitOf, …, bas).
section
section
open QM Numerics
theorem upp (h:A.Facts) : (molecule 23 12 nuclei).groundEnergy < nuclearRepulsion nuclei+(-457.607) := by
 obtain ⟨h1,h2,h3⟩:=h
 --> h1 : ∀ p < nb, 0 < ex p;  h2 : ∀ i < 12, 0 < WW i i
 --> h3 : ∑ p ∈ Finset.range nb, ∑ q ∈ Finset.range nb, (DD 12 p q + DD 11 p q) * (TT p q + (-15 * VV p q (-0.987) - 8 * VV p q 1.851)) + (∑ p ∈ Finset.range nb, ∑ q ∈ Finset.range nb, ∑ r ∈ Finset.range nb, ∑ s ∈ Finset.range nb, ((DD 12 p q + DD 11 p q) * (DD 12 r s + DD 11 r s) - DD 12 p s * DD 12 q r - DD 11 p s * DD 11 q r) * GG p q r s) / 2 < -457.607 ∧ True
 have hb:∀p<nb,Trial (bas p):=fun p hp=>by have:=h1 p hp; unfold bas; /-> p : ℕ;  hp : p < nb;  this : 0 < ex p  ⊢ Trial (gto (ex p) (WithLp.toLp 2 fun k => ce p ↑k) fun k => an p ↑k) -/ fun_prop
 have po {p q} (hp:p<nb) (hq:q<nb):=add_pos (h1 p hp) (h1 q hq)
 --> po : ∀ {p q : ℕ}, p < nb → q < nb → 0 < ex p + ex q
 have o:Orbitals 12 (combine nb bas UU):=orbitals_of_gramSchmidt hb SS co WW
  (fun p hp q hq=>by unfold bas SS; /-> p : ℕ;  hp : p < nb;  q : ℕ;  hq : q < nb  ⊢ ∫ (y : Space), gto (ex p) (WithLp.toLp 2 fun k => ce p ↑k) (fun k => an p ↑k) y * gto (ex q) (WithLp.toLp 2 fun k => ce q ↑k) (fun k => an q ↑k) y = ∏ j ∈ Finset.range 3, qm_overlap (ex p) (ce p j) (an p j) (ex q) (ce q j) (an q j) -/ rw [gto_overlap (po hp hq),Finset.prod_range])
  (fun j _ i _=>by rw [WW]; all_goals simp only [Finset.sum_range]) (fun i p=>by rw [UU]; all_goals simp only [Finset.sum_range]) h2
 have o':Orbitals 11 (combine nb bas UU):=⟨fun i _=>o.1 i (by omega),fun i _ j _=>o.2 i (by omega) j (by omega)⟩
 obtain ⟨a,b,c⟩:=occupy_spec (N:=23) o o' rfl
 --> a : Trial (occupy 23 12 (combine nb bas UU) (combine nb bas UU))
 --> b : Pauli 12 (occupy 23 12 (combine nb bas UU) (combine nb bas UU))
 --> c : ∫ (x : Config 23), occupy 23 12 (combine nb bas UU) (combine nb bas UU) x ^ 2 = 1
 apply (regular_molecule 23 12 nuclei).groundEnergy_lt ((smoothable_pauli 12).admits a b)
 --> ⊢ (molecule 23 12 nuclei).energy (occupy 23 12 (combine nb bas UU) (combine nb bas UU)) < (nuclearRepulsion nuclei + -457.607) * ∫ (x : Config 23), occupy 23 12 (combine nb bas UU) (combine nb bas UU) x ^ 2
 rw [c,mul_one,←form_self,(elements_molecule 23 12 nuclei).density hb (P:=DD 12) (Q:=DD 11) o o' rfl (fun _ _=>rfl) (fun _ _=>rfl),add_assoc,add_lt_add_iff_left]
 refine lt_of_eq_of_lt ?_ h3.1
 have sc {f g:ℕ→ℝ} (h:∀p<nb,f p=g p):∑p∈Finset.range nb,f p=∑p∈Finset.range nb,g p:=Finset.sum_congr rfl (by simpa using h)
 refine congrArg₂ (·+·) (sc fun p hp=>sc fun q hq=>congrArg _ ?_) (congrArg (·/(2:ℝ)) (sc fun p hp=>sc fun q hq=>sc fun r hr=>sc fun s hs=>congrArg _ ?_))
 --> p : ℕ;  hp : p < nb;  q : ℕ;  hq : q < nb
 --> ⊢ form₁ (fun y => -(List.map (fun n => n.1 / ‖y - n.2‖) nuclei).sum) (bas p) (bas q) = TT p q + (-15 * VV p q (-0.987) - 8 * VV p q 1.851)
 · have tp:=hb p hp
   --> tp : Trial (bas p)
   have tq:=hb q hq
   --> tq : Trial (bas q)
   have v (z:ℝ):∫x:Space,1/‖x-!₂[0,0,z]‖*(bas p x*bas q x)=VV p q z:=by
    unfold bas; rw [gto_coulomb (po hp hq)]; simp only [hermiteCoulomb_eq]; rfl
   simp only [nuclei,List.map,List.sum_cons,List.sum_nil]
   --> ⊢ form₁ (fun y => -(15 / ‖y - !₂[0, 0, -0.987]‖ + (8 / ‖y - !₂[0, 0, 1.851]‖ + 0))) (bas p) (bas q) = …
   rw [form₁_eq (by fun_prop) tp tq]
   --> ⊢ ∑ k, (∫ (x : Space), pd (unit k) (bas p) x * pd (unit k) (bas q) x) / 2 + ∫ (x : Space), -(15 / ‖x - !₂[0, 0, -0.987]‖ + (8 / ‖x - !₂[0, 0, 1.851]‖ + 0)) * (bas p x * bas q x) = …
   refine congrArg₂ (·+·) ?_ ?_
   --> ⊢ ∑ k, (∫ (x : Space), pd (unit k) (bas p) x * pd (unit k) (bas q) x) / 2 = TT p q
   · simp only [bas,gto_slopes (po hp hq),TT,Finset.sum_range,Finset.prod_range,Fin.val_inj]
   --> ⊢ … = -15 * VV p q (-0.987) - 8 * VV p q 1.851
   · rw [←v,←v,←integral_const_mul,←integral_const_mul,←integral_sub (by fun_prop) (by fun_prop)]
     --> ⊢ … = ∫ (a : Space), -15 * (1 / ‖a - !₂[0, 0, -0.987]‖ * (bas p a * bas q a)) - 8 * (1 / ‖a - !₂[0, 0, 1.851]‖ * (bas p a * bas q a))
     congr 1; ext x; /-> x : Space  ⊢ … = -15 * (1 / ‖x - !₂[0, 0, -0.987]‖ * (bas p x * bas q x)) - 8 * (1 / ‖x - !₂[0, 0, 1.851]‖ * (bas p x * bas q x)) -/ ring
 --> p : ℕ;  hp : p < nb;  q : ℕ;  hq : q < nb;  r : ℕ;  hr : r < nb;  s : ℕ;  hs : s < nb
 --> ⊢ ∫ (y : Space) (z : Space), (bas p * bas q) y * (bas r * bas s) z / ‖y - z‖ = GG p q r s
 · simp only [bas,Pi.mul_apply]; rw [gto_repulsion (po hp hq) (po hr hs)]; simp only [hermiteCoulomb_eq]; rfl
end
end

-- Module L
def L.Facts : Prop :=
  (∀ «i» : ℕ, «i» < (2000001 : ℕ) → ((Numerics.«cell» (((Nat.cast «i» : ℝ)) / (2000000 : ℝ))) ≤ ((5.8614 : ℝ) + (4.5 : ℝ)))) ∧
  True
section
noncomputable section
open QM Numerics Real
lemma p0:pol 0 0=0:=by norm_num [pol,cf,cg,Finset.sum_range_succ]
lemma p1:pol 0 1=π/2:=by norm_num [pol,cf,cg,Finset.sum_range_succ]; /-> ⊢ π / 2 + 1288 / 625 + -(28769 / 5000) + 48987 / 10000 + -(21603 / 10000) + 4773 / 5000 = π / 2 -/ ring
lemma pder (t:ℝ):HasDerivAt (fun t=>pol 0 (t/2.1)) (pol 1 (t/2.1)) t:=by
 refine (HasDerivAt.fun_sum (u:=Finset.range 6) fun k _=>(((hasDerivAt_id' t).div_const (2.1:ℝ)).fun_pow k).const_mul (cf 0 k)).congr_deriv ?_
 --> ⊢ ∑ i ∈ Finset.range 6, cf 0 i * (↑i * (t / 2.1) ^ (i - 1) * (1 / 2.1)) = pol 1 (t / 2.1)
 norm_num [pol,cf,cg,Finset.sum_range_succ]; ring
lemma mid (h:L.Facts) (s:ℝ) (a:0 ≤ s) (b:s ≤ 1):pol 1 s^2/2+sin (pol 0 s)^2*(8/(0.2545+2.1*s)+4.5)+cos (pol 0 s)^2*(15/(2.838-(0.2545+2.1*s))) ≤ 5.8614+4.5:=by
 have f:=Nat.floor_le (show 0 ≤ s*2000000 by positivity)
 --> f : ↑⌊s * 2000000⌋₊ ≤ s * 2000000
 have g:=Nat.lt_floor_add_one (s*2000000)
 --> g : s * 2000000 < ↑⌊s * 2000000⌋₊ + 1
 obtain ⟨r,r0,r1,r2,H⟩:∃r:ℝ,0 ≤ r∧r ≤ s∧s ≤ r+0.0000005∧cell r ≤ 5.8614+4.5:=
  ⟨(⌊s*2000000⌋₊:ℝ)/2000000,by positivity,by linarith,by linarith,h.1 _ ((Nat.floor_lt (by positivity)).2 (by push_cast; /-> ⊢ s * 2000000 < 2000001 -/ linarith))⟩
 have e j:|pol j s-pol j r| ≤ er j r:=by
  unfold pol er
  --> ⊢ |∑ k ∈ Finset.range 6, cf j k * s ^ k - ∑ k ∈ Finset.range 6, cf j k * r ^ k| ≤ ∑ k ∈ Finset.range 6, |cf j k| * ((r + 5e-7) ^ k - r ^ k)
  rw [←Finset.sum_sub_distrib]
  --> ⊢ |∑ x ∈ Finset.range 6, (cf j x * s ^ x - cf j x * r ^ x)| ≤ …
  refine (Finset.abs_sum_le_sum_abs _ _).trans (Finset.sum_le_sum fun k _=>?_)
  --> k : ℕ;  x✝ : k ∈ Finset.range 6
  --> ⊢ |cf j k * s ^ k - cf j k * r ^ k| ≤ |cf j k| * ((r + 5e-7) ^ k - r ^ k)
  rw [←mul_sub,abs_mul,abs_of_nonneg (sub_nonneg.2 (pow_le_pow_left₀ r0 r1 k))]
  --> ⊢ |cf j k| * (s ^ k - r ^ k) ≤ |cf j k| * ((r + 5e-7) ^ k - r ^ k)
  gcongr
 have q {x y e:ℝ} (h:|x-y| ≤ e):x^2 ≤ (|y|+e)^2:=by
  rw [←sq_abs x]; gcongr; /-> ⊢ |x| ≤ |y| + e -/ linarith [abs_sub_abs_le_abs_sub x y]
 refine le_trans ?_ H
 --> ⊢ … ≤ cell r
 have:0<2.838-(0.2545+2.1*s):=by linarith
 have:0<2.838-(0.2545+2.1*(r+0.0000005)):=by linarith
 unfold cell
 --> ⊢ … ≤ (|pol 1 r| + er 1 r) ^ 2 / 2 + (|sin (pol 0 r)| + er 0 r) ^ 2 * (8 / (0.2545 + 2.1 * r) + 4.5) + (|cos (pol 0 r)| + er 0 r) ^ 2 * (15 / (2.838 - (0.2545 + 2.1 * (r + 5e-7))))
 gcongr ?_/2+?_*(8/(0.2545+2.1*?_)+4.5)+?_*(15/(2.838-(0.2545+2.1*?_)))
 --> ⊢ pol 1 s ^ 2 ≤ (|pol 1 r| + er 1 r) ^ 2
 exacts [q (e 1),q ((abs_sin_sub_sin_le _ _).trans (e 0)),q ((abs_cos_sub_cos_le _ _).trans (e 0))]
def nP:Space:=!₂[0,0,-0.987]
def nO:Space:=!₂[0,0,1.851]
def cl (x:Space):ℝ:=min (max (‖x-nO‖-0.2545) 0) 2.1
def c1 (x:Space):=sin (pol 0 (cl x/2.1))
def c2 (x:Space):=cos (pol 0 (cl x/2.1))
def vv (x:Space):ℝ:= -15/‖x-nP‖+ -8/‖x-nO‖
@[fun_prop] lemma wv:Weight vv:=by unfold vv; fun_prop
@[fun_prop] lemma t1:Tempered c1:=by unfold c1 pol cl; /-> ⊢ Tempered fun x => sin (∑ k ∈ Finset.range 6, cf 0 k * (min (max (‖x - nO‖ - 0.2545) 0) 2.1 / 2.1) ^ k) -/ fun_prop
@[fun_prop] lemma t2:Tempered c2:=by unfold c2 pol cl; fun_prop
lemma cc (x):c1 x^2+c2 x^2=1:=sin_sq_add_cos_sq _
lemma lip:LipschitzWith 1 cl:=by
 refine LipschitzWith.min_const (LipschitzWith.max_const (.of_le_add fun x y=>?_) _) _
 --> x y : Space  ⊢ ‖x - nO‖ - 0.2545 ≤ ‖y - nO‖ - 0.2545 + dist x y
 have:=dist_triangle x y nO
 --> this : dist x nO ≤ dist x y + dist y nO
 simp only [dist_eq_norm] at *; /-> this : ‖x - nO‖ ≤ ‖x - y‖ + ‖y - nO‖  ⊢ ‖x - nO‖ - 0.2545 ≤ ‖y - nO‖ - 0.2545 + ‖x - y‖ -/ linarith
lemma gl (x):gradSq cl x ≤ 1:=by
 have a:‖fderiv ℝ cl x‖ ≤ 1:=norm_fderiv_le_of_lipschitz ℝ lip
 have b:=(EuclideanSpace.basisFun (Fin 3) ℝ).norm_dual (fderiv ℝ cl x)
 --> b : ‖fderiv ℝ cl x‖ ^ 2 = ∑ i, (fderiv ℝ cl x) ((EuclideanSpace.basisFun (Fin 3) ℝ) i) ^ 2
 have c:=pow_le_one₀ (n:=2) (norm_nonneg _) a
 --> c : ‖fderiv ℝ cl x‖ ^ 2 ≤ 1
 rw [b] at c
 --> c : ∑ i, (fderiv ℝ cl x) ((EuclideanSpace.basisFun (Fin 3) ℝ) i) ^ 2 ≤ 1
 simpa [gradSq,pd,QM.unit] using c
lemma pt (h:L.Facts) (x):pol 1 (cl x/2.1)^2*gradSq cl x/2+c1 x^2*(8/‖x-nO‖+4.5)+c2 x^2*(15/‖x-nP‖) ≤ 5.8614+4.5:=by
 have d:dist nP nO=2.838:=by
  rw [EuclideanSpace.dist_eq,sqrt_eq_iff_mul_self_eq_of_pos (by norm_num)]
  --> ⊢ 2.838 * 2.838 = ∑ i, dist (nP.ofLp i) (nO.ofLp i) ^ 2
  simp [nP,nO,Fin.sum_univ_three,Real.dist_eq]; /-> ⊢ 2.838 * 2.838 = (-0.987 - 1.851) ^ 2 -/ norm_num
 have t:=dist_triangle_left nP nO x
 --> t : dist nP nO ≤ dist x nP + dist x nO
 rw [d,dist_eq_norm,dist_eq_norm] at t
 --> t : 2.838 ≤ ‖x - nP‖ + ‖x - nO‖
 unfold c1 c2
 --> ⊢ … + sin (pol 0 (cl x / 2.1)) ^ 2 * (8 / ‖x - nO‖ + 4.5) + cos (pol 0 (cl x / 2.1)) ^ 2 * (15 / ‖x - nP‖) ≤ 5.8614 + 4.5
 rcases le_total (‖x-nO‖-0.2545) 0 with a|a
 --> a : ‖x - nO‖ - 0.2545 ≤ 0
 · have e:cl x=0:=by rw [cl,max_eq_right a]; /-> ⊢ min 0 2.1 = 0 -/ norm_num
   have m:IsLocalMin cl x:=.of_forall fun y=>by rw [e]; /-> y : Space  ⊢ 0 ≤ cl y -/ exact le_min (le_max_right _ _) (by norm_num)
   simp [gradSq,pd,m.fderiv_eq_zero,e,p0]
   --> ⊢ 15 / ‖x - nP‖ ≤ 5.8614 + 4.5
   rw [div_le_iff₀] <;> linarith
 --> a : 0 ≤ ‖x - nO‖ - 0.2545
 rcases le_total 2.1 (‖x-nO‖-0.2545) with b|b
 --> b : 2.1 ≤ ‖x - nO‖ - 0.2545
 · have e:cl x=2.1:=by rw [cl,max_eq_left a,min_eq_right b]
   have m:IsLocalMax cl x:=.of_forall fun y=>by rw [e]; /-> y : Space  ⊢ cl y ≤ 2.1 -/ exact min_le_right _ _
   rw [e,div_self (by norm_num)]
   --> ⊢ pol 1 1 ^ 2 * gradSq cl x / 2 + sin (pol 0 1) ^ 2 * (8 / ‖x - nO‖ + 4.5) + cos (pol 0 1) ^ 2 * (15 / ‖x - nP‖) ≤ 5.8614 + 4.5
   simp [gradSq,pd,m.fderiv_eq_zero,p1]
   --> ⊢ 8 / ‖x - nO‖ ≤ 5.8614
   rw [div_le_iff₀] <;> linarith
 --> b : ‖x - nO‖ - 0.2545 ≤ 2.1
 have e:0.2545+2.1*(cl x/2.1)=‖x-nO‖:=by rw [cl,max_eq_left a,min_eq_left b]; /-> ⊢ 0.2545 + 2.1 * ((‖x - nO‖ - 0.2545) / 2.1) = ‖x - nO‖ -/ ring
 generalize cl x/2.1=s at *
 --> s : ℝ;  e : 0.2545 + 2.1 * s = ‖x - nO‖
 --> ⊢ pol 1 s ^ 2 * gradSq cl x / 2 + sin (pol 0 s) ^ 2 * (8 / ‖x - nO‖ + 4.5) + cos (pol 0 s) ^ 2 * (15 / ‖x - nP‖) ≤ 5.8614 + 4.5
 refine le_trans ?_ (mid h s (by linarith) (by linarith))
 --> ⊢ … ≤ pol 1 s ^ 2 / 2 + sin (pol 0 s) ^ 2 * (8 / (0.2545 + 2.1 * s) + 4.5) + cos (pol 0 s) ^ 2 * (15 / (2.838 - (0.2545 + 2.1 * s)))
 rw [e]
 --> ⊢ … ≤ pol 1 s ^ 2 / 2 + sin (pol 0 s) ^ 2 * (8 / ‖x - nO‖ + 4.5) + cos (pol 0 s) ^ 2 * (15 / (2.838 - ‖x - nO‖))
 gcongr ?_/2+_+_*(15/?_)
 --> ⊢ pol 1 s ^ 2 * gradSq cl x ≤ pol 1 s ^ 2
 all_goals first | linarith | exact mul_le_of_le_one_right (sq_nonneg _) (gl x)
def orb (χ:Space→ℝ) (Z:ℝ) (c:Space) (q:ℕ×ℤ×ℕ) (x:Space):=χ x*hydrogenState Z q (x-c)
def wt (Z:ℝ) (n:ℕ) (q:ℕ×ℤ×ℕ):=bohrLevel Z n-bohrLevel Z (q.2.2+q.1)
lemma ths {Z:ℝ} (z:0<Z) (c:Space) {n q} (h:q∈hydrogenShells n):Trial fun x=>hydrogenState Z q (x-c):=(trial_hydrogenState z h).comp (by fun_prop)
lemma hy {Z:ℝ} (z:0<Z) (c:Space) (n) {χ u:Space→ℝ} (t:Trial fun x=>χ x*u x):bohrLevel Z n*(∫x,(χ x*u x)^2)-∑q∈hydrogenShells n,wt Z n q*(∫x,orb χ Z c q x*u x)^2 ≤ form₁ (fun x=> -Z/‖x-c‖) (fun x=>χ x*u x) (fun x=>χ x*u x):=by
 have e q x:orb χ Z c q x*u x=hydrogenState Z q (x-c)*(χ x*u x):=by unfold orb; /-> ⊢ χ x * hydrogenState Z q (x - c) * u x = hydrogenState Z q (x - c) * (χ x * u x) -/ ring
 simp only [e]
 --> ⊢ … - ∑ x ∈ hydrogenShells n, wt Z n x * (∫ (x_1 : Space), hydrogenState Z x (x_1 - c) * (χ x_1 * u x_1)) ^ 2 ≤ …
 exact t.le_form₁ (by fun_prop) (fun q h=>(ths z c h).rapid.weight) fun f hf=>hydrogen_shells z c n hf
lemma ob {Z:ℝ} (z:0<Z) (c:Space) {n q} (h:q∈hydrogenShells n) {χ} (t:Tempered χ) (b:∀x,χ x^2 ≤ (1:ℝ)):Rapid (orb χ Z c q)∧0 ≤ wt Z n q∧∫x,orb χ Z c q x^2 ≤ 1:=by
 have a:=ths z c h
 --> a : Trial fun x => hydrogenState Z q (x - c)
 refine ⟨(a.tempered_mul t).rapid,?_,?_⟩
 --> ⊢ 0 ≤ wt Z n q
 · have:=(Finset.mem_filter.1 h).2.2.le
   --> this : q.2.2 + q.1 ≤ n
   unfold wt bohrLevel; rw [sub_nonneg]; /-> ⊢ -(Z / (↑(q.2.2 + q.1) + 1)) ^ 2 / 2 ≤ -(Z / (↑n + 1)) ^ 2 / 2 -/ gcongr
 --> ⊢ ∫ (x : Space), orb χ Z c q x ^ 2 ≤ 1
 · have e:=hydrogenState_orthonormal z h h
   --> e : ∫ (x : Space), hydrogenState Z q x * hydrogenState Z q x = if q = q then 1 else 0
   rw [if_pos rfl,←integral_sub_right_eq_self _ c] at e
   --> e : ∫ (x : Space), hydrogenState Z q (x - c) * hydrogenState Z q (x - c) ∂volume = 1
   simp only [←sq] at e
   --> e : ∫ (x : Space), hydrogenState Z q (x - c) ^ 2 ∂volume = 1
   rw [←e]
   --> ⊢ ∫ (x : Space), orb χ Z c q x ^ 2 ≤ ∫ (x : Space), hydrogenState Z q (x - c) ^ 2 ∂volume
   refine integral_mono_of_nonneg (.of_forall fun x=>sq_nonneg _) (a.rapid.pow 2).integrable (.of_forall fun x=>?_)
   --> x : Space  ⊢ (fun x => orb χ Z c q x ^ 2) x ≤ (fun x => hydrogenState Z q (x - c) ^ 2) x
   simp only [orb,mul_pow]; /-> ⊢ χ x ^ 2 * hydrogenState Z q (x - c) ^ 2 ≤ hydrogenState Z q (x - c) ^ 2 -/ exact mul_le_of_le_one_left (sq_nonneg _) (b x)
lemma loc (h:L.Facts) {u:Space→ℝ} (hu:Test u):
 form₁ (fun x=> -15/‖x-nP‖) (fun x=>c1 x*u x) (fun x=>c1 x*u x)+form₁ (fun x=> -8/‖x-nO‖) (fun x=>c2 x*u x) (fun x=>c2 x*u x)+12.5*(∫x,(c1 x*u x)^2)+8*(∫x,(c2 x*u x)^2) ≤ form₁ vv u u+(12.5+5.8614)*∫x,u x^2:=by
 have t:=hu.trial
 --> t : Trial u
 have a:=t.tempered_mul t1
 --> a : Trial fun x => c1 x * u x
 have b:=t.tempered_mul t2
 --> b : Trial fun x => c2 x * u x
 simp only [form₁,←integral_const_mul]
 rw [←integral_add,←integral_add,←integral_add,←integral_add]
 apply integral_mono_ae
 --> ⊢ Integrable (fun x => ∑ k, pd (unit k) (fun x => c1 x * u x) x * pd (unit k) (fun x => c1 x * u x) x / 2 + -15 / ‖x - nP‖ * (c1 x * u x * (c1 x * u x)) + (∑ k, pd (unit k) (fun x => c2 x * u x) x * pd (unit k) (fun x => c2 x * u x) x / 2 + -8 / ‖x - nO‖ * (c2 x * u x * (c2 x * u x))) + 12.5 * (c1 x * u x) ^ 2 + 8 * (c2 x * u x) ^ 2) volume
 any_goals fun_prop
 filter_upwards [lip.ae_differentiableAt (μ:=volume)] with x hx
 --> x : Space;  hx : DifferentiableAt ℝ cl x
 --> ⊢ ∑ k, pd (unit k) (fun x => c1 x * u x) x * pd (unit k) (fun x => c1 x * u x) x / 2 + -15 / ‖x - nP‖ * (c1 x * u x * (c1 x * u x)) + (∑ k, pd (unit k) (fun x => c2 x * u x) x * pd (unit k) (fun x => c2 x * u x) x / 2 + -8 / ‖x - nO‖ * (c2 x * u x * (c2 x * u x))) + 12.5 * (c1 x * u x) ^ 2 + 8 * (c2 x * u x) ^ 2 ≤ ∑ k, pd (unit k) u x * pd (unit k) u x / 2 + vv x * (u x * u x) + (12.5 + 5.8614) * u x ^ 2
 have d:=(pder (cl x)).comp_hasFDerivAt x hx.hasFDerivAt
 --> d : HasFDerivAt ((fun t => pol 0 (t / 2.1)) ∘ cl) (pol 1 (cl x / 2.1) • fderiv ℝ cl x) x
 have du:=(hu.smooth.differentiable (by simp) x).hasFDerivAt
 --> du : HasFDerivAt u (fderiv ℝ u x) x
 have e1:fderiv ℝ (fun x=>c1 x*u x) x=_:=(d.sin.mul du).fderiv
 --> e1 : fderiv ℝ (fun x => c1 x * u x) x = sin (((fun t => pol 0 (t / 2.1)) ∘ cl) x) • fderiv ℝ u x + u x • cos (((fun t => pol 0 (t / 2.1)) ∘ cl) x) • pol 1 (cl x / 2.1) • fderiv ℝ cl x
 have e2:fderiv ℝ (fun x=>c2 x*u x) x=_:=(d.cos.mul du).fderiv
 --> e2 : fderiv ℝ (fun x => c2 x * u x) x = cos (((fun t => pol 0 (t / 2.1)) ∘ cl) x) • fderiv ℝ u x + u x • -sin (((fun t => pol 0 (t / 2.1)) ∘ cl) x) • pol 1 (cl x / 2.1) • fderiv ℝ cl x
 have f1 v:pd v (fun x=>c1 x*u x) x=c1 x*pd v u x+u x*c2 x*pol 1 (cl x/2.1)*pd v cl x:=by
  unfold pd; rw [e1]; simp [c1,c2]; /-> ⊢ u x * (cos (pol 0 (cl x / 2.1)) * (pol 1 (cl x / 2.1) * (fderiv ℝ cl x) v)) = u x * cos (pol 0 (cl x / 2.1)) * pol 1 (cl x / 2.1) * (fderiv ℝ cl x) v -/ ring
 have f2 v:pd v (fun x=>c2 x*u x) x=c2 x*pd v u x-u x*c1 x*pol 1 (cl x/2.1)*pd v cl x:=by
  unfold pd; rw [e2]; simp [c1,c2]; /-> ⊢ cos (pol 0 (cl x / 2.1)) * (fderiv ℝ u x) v + -(u x * (sin (pol 0 (cl x / 2.1)) * (pol 1 (cl x / 2.1) * (fderiv ℝ cl x) v))) = cos (pol 0 (cl x / 2.1)) * (fderiv ℝ u x) v - u x * sin (pol 0 (cl x / 2.1)) * pol 1 (cl x / 2.1) * (fderiv ℝ cl x) v -/ ring
 have p:=mul_le_mul_of_nonneg_right (pt h x) (sq_nonneg (u x))
 --> p : (pol 1 (cl x / 2.1) ^ 2 * gradSq cl x / 2 + c1 x ^ 2 * (8 / ‖x - nO‖ + 4.5) + c2 x ^ 2 * (15 / ‖x - nP‖)) * u x ^ 2 ≤ (5.8614 + 4.5) * u x ^ 2
 have q:=congrArg (·*(gradSq u x/2+u x^2*(pol 1 (cl x/2.1)^2*gradSq cl x/2+vv x+8))) (cc x)
 --> q : (c1 x ^ 2 + c2 x ^ 2) * (gradSq u x / 2 + u x ^ 2 * (pol 1 (cl x / 2.1) ^ 2 * gradSq cl x / 2 + vv x + 8)) = 1 * (gradSq u x / 2 + u x ^ 2 * (pol 1 (cl x / 2.1) ^ 2 * gradSq cl x / 2 + vv x + 8))
 simp only [f1,f2,gradSq,Fin.sum_univ_three,vv] at p q ⊢
 --> p : (pol 1 (cl x / 2.1) ^ 2 * (pd (unit 0) cl x ^ 2 + pd (unit 1) cl x ^ 2 + pd (unit 2) cl x ^ 2) / 2 + c1 x ^ 2 * (8 / ‖x - nO‖ + 4.5) + c2 x ^ 2 * (15 / ‖x - nP‖)) * u x ^ 2 ≤ (5.8614 + 4.5) * u x ^ 2
 --> ⊢ (long)
 generalize pol 1 (cl x/2.1)=g at *
 --> g : ℝ;  d : HasFDerivAt ((fun t => pol 0 (t / 2.1)) ∘ cl) (g • fderiv ℝ cl x) x
 --> e1 : fderiv ℝ (fun x => c1 x * u x) x = … + u x • … • g • fderiv ℝ cl x
 --> e2 : fderiv ℝ (fun x => c2 x * u x) x = … + u x • … • g • fderiv ℝ cl x
 --> f1 : ∀ (v : Space), pd v (fun x => c1 x * u x) x = c1 x * pd v u x + u x * c2 x * g * pd v cl x
 --> f2 : ∀ (v : Space), pd v (fun x => c2 x * u x) x = c2 x * pd v u x - u x * c1 x * g * pd v cl x
 --> p : (g ^ 2 * … / 2 + c1 x ^ 2 * (8 / ‖x - nO‖ + 4.5) + c2 x ^ 2 * (15 / ‖x - nP‖)) * u x ^ 2 ≤ (5.8614 + 4.5) * u x ^ 2
 --> ⊢ (long)
 linear_combination p+q
lemma fil (h:L.Facts) {ψ:Config 23→ℝ} (t:Test ψ) (p:Pauli 12 ψ) (n:∫x,ψ x^2=1) (s):
 (spinCount 23 12 s:ℝ)*(-(12.5+5.8614))-186.5 ≤ ∑i with spin 12 i=s,((∫x,gradSqOf i ψ x)/2+∫x,vv (x i)*ψ x^2):=by
 let T:=(hydrogenShells 2).disjSum (hydrogenShells 1)
 let w:=Sum.elim (wt 15 2) (wt 8 1)
 let f:=Sum.elim (orb c1 15 nP) (orb c2 8 nO)
 have o:∀a∈T,Rapid (f a)∧0 ≤ w a∧∫x,f a x^2 ≤ 1:=by
  rintro (a|a) m
  --> a : ℕ × ℤ × ℕ;  m : Sum.inl a ∈ T
  --> ⊢ Rapid (f (Sum.inl a)) ∧ 0 ≤ w (Sum.inl a) ∧ ∫ (x : Space), f (Sum.inl a) x ^ 2 ≤ 1
  · exact ob (by norm_num) nP (Finset.inl_mem_disjSum.1 m) t1 fun x=>sin_sq_le_one _
  --> a : ℕ × ℤ × ℕ;  m : Sum.inr a ∈ T
  --> ⊢ Rapid (f (Sum.inr a)) ∧ 0 ≤ w (Sum.inr a) ∧ ∫ (x : Space), f (Sum.inr a) x ^ 2 ≤ 1
  · exact ob (by norm_num) nO (Finset.inr_mem_disjSum.1 m) t2 fun x=>cos_sq_le_one _
 refine le_trans ?_ (filling_squares (e:= -(12.5+5.8614)) s (by norm_num) p t wv (fun a m=>(o a m).1) (fun a m=>(o a m).2.1) fun u hu=>?_)
 --> ⊢ … ≤ (↑(spinCount 23 12 s) * -(12.5 + 5.8614) - ∑ a ∈ T, w a * ∫ (y : Space), f a y ^ 2) * ∫ (x : Config 23), ψ x ^ 2
 · have a:=Finset.sum_le_sum fun a m=>mul_le_of_le_one_right (o a m).2.1 (o a m).2.2
   --> a : ∑ i ∈ T, w i * ∫ (x : Space), f i x ^ 2 ≤ ∑ i ∈ T, w i
   have b:∑a∈T,w a=186.5:=by simp only [T,w,Finset.sum_disjSum,sum_hydrogenShells]; /-> ⊢ ∑ l ∈ Finset.range 2, ∑ k ∈ Finset.range (2 * l + 1), ∑ j ∈ Finset.range (2 - l), Sum.elim (wt 15 2) (wt 8 1) (Sum.inl (l, ↑k - ↑l, j)) + ∑ l ∈ Finset.range 1, ∑ k ∈ Finset.range (2 * l + 1), ∑ j ∈ Finset.range (1 - l), Sum.elim (wt 15 2) (wt 8 1) (Sum.inr (l, ↑k - ↑l, j)) = 186.5 -/ norm_num [Finset.sum_range_succ,wt,bohrLevel]
   rw [n]; /-> ⊢ ↑(spinCount 23 12 s) * -(12.5 + 5.8614) - 186.5 ≤ (↑(spinCount 23 12 s) * -(12.5 + 5.8614) - ∑ a ∈ T, w a * ∫ (y : Space), f a y ^ 2) * 1 -/ linarith
 --> u : Space → ℝ;  hu : Test u
 --> ⊢ -(12.5 + 5.8614) * ∫ (y : Space), u y ^ 2 ≤ form₁ vv u u + ∑ a ∈ T, w a * (∫ (y : Space), f a y * u y) ^ 2
 · have a:=hy (Z:=15) (by norm_num) nP 2 (hu.trial.tempered_mul t1)
   --> a : (bohrLevel 15 2 * ∫ (x : Space), (c1 x * u x) ^ 2) - ∑ q ∈ hydrogenShells 2, wt 15 2 q * (∫ (x : Space), orb c1 15 nP q x * u x) ^ 2 ≤ form₁ (fun x => -15 / ‖x - nP‖) (fun x => c1 x * u x) fun x => c1 x * u x
   have b:=hy (Z:=8) (by norm_num) nO 1 (hu.trial.tempered_mul t2)
   --> b : (bohrLevel 8 1 * ∫ (x : Space), (c2 x * u x) ^ 2) - ∑ q ∈ hydrogenShells 1, wt 8 1 q * (∫ (x : Space), orb c2 8 nO q x * u x) ^ 2 ≤ form₁ (fun x => -8 / ‖x - nO‖) (fun x => c2 x * u x) fun x => c2 x * u x
   rw [show bohrLevel 15 2= -12.5 by norm_num [bohrLevel]] at a
   --> a : (-12.5 * ∫ (x : Space), (c1 x * u x) ^ 2) - … ≤ …
   rw [show bohrLevel 8 1= -8 by norm_num [bohrLevel]] at b
   --> b : (-8 * ∫ (x : Space), (c2 x * u x) ^ 2) - … ≤ …
   simp only [T,w,f,Finset.sum_disjSum,Sum.elim_inl,Sum.elim_inr]
   --> ⊢ … ≤ form₁ vv u u + (∑ x ∈ hydrogenShells 2, wt 15 2 x * (∫ (y : Space), orb c1 15 nP x y * u y) ^ 2 + ∑ x ∈ hydrogenShells 1, wt 8 1 x * (∫ (y : Space), orb c2 8 nO x y * u y) ^ 2)
   linarith [loc h hu]
end
end

-- Module Main
theorem Facts.A (h : _root_.Facts) : A.Facts :=
  ⟨h.1, h.2.1, h.2.2.1, trivial⟩
theorem Facts.L (h : _root_.Facts) : L.Facts :=
  ⟨h.2.2.2.1, trivial⟩
section
open QM
lemma low (h:L.Facts) {ψ} (s:(molecule 23 12 nuclei).IsState ψ):mean (pairSum fun r=>1/r) ψ+nuclearRepulsion nuclei-660.5-23*5.8614≤(molecule 23 12 nuclei).energy ψ:=by
 obtain ⟨a,b,p,n⟩:=s
 --> a : ContDiff ℝ (↑⊤) ψ;  b : HasCompactSupport ψ;  p : (molecule 23 12 nuclei).Allowed ψ
 --> n : ∫ (x : Fin 23 → Space), ψ x ^ 2 = 1
 have t:Test ψ:=⟨a,b⟩
 have tt:=t.trial
 --> tt : Trial ψ
 have k:=add_spins (fil h t p n 0) (fil h t p n 1)
 --> k : ↑(spinCount 23 12 0) * -(12.5 + 5.8614) - 186.5 + (↑(spinCount 23 12 1) * -(12.5 + 5.8614) - 186.5) ≤ ∑ i, ((∫ (x : Config 23), gradSqOf i ψ x) / 2 + ∫ (x : Config 23), vv (x i) * ψ x ^ 2)
 rw [show spinCount 23 12 0=12 by decide,show spinCount 23 12 1=11 by decide] at k
 --> k : ↑12 * -(12.5 + 5.8614) - 186.5 + (↑11 * -(12.5 + 5.8614) - 186.5) ≤ …
 have e:(molecule 23 12 nuclei).energy ψ=∫x,(∑i,(gradSqOf i ψ x/2+vv (x i)*ψ x^2))+pairSum (fun r=>1/r) x*ψ x^2+nuclearRepulsion nuclei*ψ x^2:=by
  unfold Particles.energy; congr 1; ext x
  --> x : Fin 23 → Space
  --> ⊢ kinetic (molecule 23 12 nuclei).mass ψ x + (molecule 23 12 nuclei).potential x * ψ x ^ 2 = …
  have v y:(nuclei.map fun n=>n.1/‖y-n.2‖).sum= -vv y:=by
   simp only [nuclei,List.map,List.sum_cons,List.sum_nil,vv,nP,nO]; /-> ⊢ 15 / ‖y - !₂[0, 0, -0.987]‖ + (8 / ‖y - !₂[0, 0, 1.851]‖ + 0) = -(-15 / ‖y - !₂[0, 0, -0.987]‖ + -8 / ‖y - !₂[0, 0, 1.851]‖) -/ ring
  simp only [kinetic_eq,molecule,coulomb,v,pairSum,sub_neg_eq_add,Finset.sum_add_distrib,←Finset.sum_mul,mul_one]; /-> ⊢ ∑ x_1, gradSqOf x_1 ψ x / 2 + (∑ x_1, ∑ j < x_1, 1 / ‖x x_1 - x j‖ + ∑ x_1, vv (x x_1) + nuclearRepulsion nuclei) * ψ x ^ 2 = ∑ x_1, gradSqOf x_1 ψ x / 2 + (∑ x_1, vv (x x_1)) * ψ x ^ 2 + (∑ x_1, ∑ j < x_1, 1 / ‖x x_1 - x j‖) * ψ x ^ 2 + nuclearRepulsion nuclei * ψ x ^ 2 -/ ring
 have i1 (i:Fin 23):Integrable fun x:Config 23=>vv (x i)*ψ x^2:=by unfold vv; /-> ⊢ Integrable (fun x => (-15 / ‖x i - nP‖ + -8 / ‖x i - nO‖) * ψ x ^ 2) volume -/ fun_prop
 have i2:Integrable fun x=>pairSum (fun r=>1/r) x*ψ x^2:=by unfold pairSum; /-> ⊢ Integrable (fun x => (∑ i, ∑ j < i, (fun r => 1 / r) ‖x i - x j‖) * ψ x ^ 2) volume -/ fun_prop
 simp (disch:=fun_prop) only [integral_add,integral_finsetSum,integral_div,integral_const_mul,n] at e
 --> e : (molecule 23 12 nuclei).energy ψ = (∑ x, ((∫ (a : Config 23), gradSqOf x ψ a) / 2 + ∫ (a : Config 23), vv (a x) * ψ a ^ 2) + ∫ (a : Config 23), pairSum (fun r => 1 / r) a * ψ a ^ 2) + nuclearRepulsion nuclei * 1
 unfold mean; push_cast at k; /-> k : 12 * -(12.5 + 5.8614) - 186.5 + (11 * -(12.5 + 5.8614) - 186.5) ≤ …  ⊢ (∫ (x : Fin 23 → Space), pairSum (fun r => 1 / r) x * ψ x ^ 2) + nuclearRepulsion nuclei - 660.5 - 23 * 5.8614 ≤ (molecule 23 12 nuclei).energy ψ -/ linarith
theorem main : Facts → Claim (0) ∧ ¬Claim (337.7053) := by
 intro h
 --> h : Facts
 have m:quantity∈Set.Icc 0 (337.7053-0.00005):=by
  apply (regular_molecule _ _ _).groundValue_mem
  --> ⊢ ∀ᶠ (ψ : Config 23 → ℝ) in nearGround (molecule 23 12 nuclei), mean (pairSum fun r => 1 / r) ψ ∈ Set.Icc 0 (337.7053 - 5e-5)
  filter_upwards [nearGround_state (upp h.A)] with ψ s
  --> ψ : Config 23 → ℝ
  --> s : (molecule 23 12 nuclei).IsState ψ ∧ (molecule 23 12 nuclei).energy ψ < nuclearRepulsion nuclei + -457.607
  exact ⟨by unfold mean pairSum; positivity,by linarith [low h.L s.1,s.2]⟩
 exact ⟨m.1,by unfold Claim; /-> ⊢ ¬337.7053 ≤ quantity -/ linarith [m.2]⟩
end
```
